# MgB₂H₄: region charge: bounds proved in Lean

## Problem

I want rigorous lower and upper bounds on the population of a region in the ground state of the molecule MgB₂H₄ (SMILES [BH2][Mg][BH2]). That is the mean number of electrons closer to the hydrogen nucleus at (0, 1.904, 5.624) than to any other. The Hamiltonian is the nonrelativistic Coulomb one, with fixed point nuclei, whose positions the Lean file below gives in bohr. If the lowest level is degenerate, I want the least value over its real wave functions.

## Result

The exact value is between 0 and 6.500000000000000000000000000001.

## The claim in Lean 4

```lean
import Mathlib

open MeasureTheory

abbrev Space := EuclideanSpace ℝ (Fin 3)

/-- `N` quantum particles: their masses, their potential energy, and a condition on their wave function. -/
structure Particles (N : ℕ) where
  mass : Fin N → ℝ
  potential : (Fin N → Space) → ℝ
  Allowed : ((Fin N → Space) → ℝ) → Prop

def Particles.IsState {N : ℕ} (S : Particles N) (ψ : (Fin N → Space) → ℝ) : Prop :=
  ContDiff ℝ (⊤ : ℕ∞) ψ ∧ HasCompactSupport ψ ∧ S.Allowed ψ ∧ ∫ x, ψ x ^ 2 = 1

noncomputable def kinetic {N : ℕ} (mass : Fin N → ℝ) (ψ : (Fin N → Space) → ℝ)
    (x : Fin N → Space) : ℝ :=
  ∑ i, ∑ k, fderiv ℝ ψ x (Pi.single i (EuclideanSpace.single k 1)) ^ 2 / (2 * mass i)

noncomputable def Particles.energy {N : ℕ} (S : Particles N) (ψ : (Fin N → Space) → ℝ) : ℝ :=
  ∫ x, (kinetic S.mass ψ x + S.potential x * ψ x ^ 2)

noncomputable def Particles.groundEnergy {N : ℕ} (S : Particles N) : ℝ :=
  sInf (S.energy '' {ψ | S.IsState ψ})

/-- The Pauli principle for electrons, of which the first `up` have spin up and the rest spin down. -/
def Pauli {N : ℕ} (up : ℕ) (ψ : (Fin N → Space) → ℝ) : Prop :=
  ∀ i j : Fin N, i ≠ j → (i.val < up ↔ j.val < up) → ∀ x, ψ (x ∘ Equiv.swap i j) = -ψ x

/-- The Coulomb energy of electrons at `x`, among nuclei given as (charge, position). -/
noncomputable def coulomb {N : ℕ} (nuclei : List (ℝ × Space)) (x : Fin N → Space) : ℝ :=
  ∑ i, ((∑ j ∈ Finset.Iio i, 1 / ‖x i - x j‖) - (nuclei.map fun n => n.1 / ‖x i - n.2‖).sum)

/-- The Coulomb repulsion of the nuclei, with each pair counted once. -/
noncomputable def nuclearRepulsion : List (ℝ × Space) → ℝ
  | [] => 0
  | n :: rest => (rest.map fun m => n.1 * m.1 / ‖n.2 - m.2‖).sum + nuclearRepulsion rest

/-- `N` electrons, `up` of them with spin up, among fixed nuclei. -/
noncomputable def molecule (N up : ℕ) (nuclei : List (ℝ × Space)) : Particles N where
  mass _ := 1
  potential x := coulomb nuclei x + nuclearRepulsion nuclei
  Allowed := Pauli up

/-- The same particles, with a further condition on their wave function. -/
def Particles.restrict {N : ℕ} (S : Particles N) (P : ((Fin N → Space) → ℝ) → Prop) : Particles N :=
  { S with Allowed := fun ψ => S.Allowed ψ ∧ P ψ }

/-- The same particles, with `V` added to their potential energy. -/
def Particles.perturb {N : ℕ} (S : Particles N) (V : (Fin N → Space) → ℝ) : Particles N :=
  { S with potential := fun x => S.potential x + V x }

/-- The energy levels, by the min-max principle. They are counted from 0, with multiplicity. -/
noncomputable def Particles.level {N : ℕ} (S : Particles N) (k : ℕ) : ℝ :=
  sInf {E | ∃ ψ : Fin (k + 1) → (Fin N → Space) → ℝ, ∀ c : Fin (k + 1) → ℝ, ∑ a, c a ^ 2 = 1 →
    S.IsState (∑ a, c a • ψ a) ∧ S.energy (∑ a, c a • ψ a) ≤ E}

noncomputable def mean {N : ℕ} (f ψ : (Fin N → Space) → ℝ) : ℝ :=
  ∫ x, f x * ψ x ^ 2

/-- The value of `A` in the ground state, or its least value if there are several: the lower limit of
`A ψ` as the energy of `ψ` tends to the lowest. -/
noncomputable def Particles.groundValue {N : ℕ} (S : Particles N) (A : ((Fin N → Space) → ℝ) → ℝ) : ℝ :=
  sSup {a | ∃ ε > 0, ∀ ψ, S.IsState ψ → S.energy ψ ≤ S.groundEnergy + ε → a ≤ A ψ}

/-- The number of electrons in `region`. -/
noncomputable def electronsIn {N : ℕ} (region : Set Space) (x : Fin N → Space) : ℝ :=
  ∑ i, region.indicator (fun _ => 1) (x i)

/-- The points that are at least as close to `p` as to every nucleus. -/
def voronoi (nuclei : List (ℝ × Space)) (p : Space) : Set Space :=
  {y | ∀ n ∈ nuclei, ‖y - p‖ ≤ ‖y - n.2‖}

noncomputable def nuclei : List (ℝ × Space) :=
  [(5, !₂[0, 0, 4.36]), (12, !₂[0, 0, 0]), (5, !₂[0, 0, -4.36]),
   (1, !₂[0, 1.904, 5.624]), (1, !₂[0, -1.904, 5.624]), (1, !₂[0, 1.904, -5.624]),
   (1, !₂[0, -1.904, -5.624])]

def region : Set Space :=
  voronoi nuclei !₂[0, 1.904, 5.624]

noncomputable def quantity : ℝ :=
  (molecule 26 13 nuclei).groundValue (mean (electronsIn region))

def Claim (bound : ℝ) : Prop :=
  bound ≤ quantity
```

No numerical facts are assumed, so `Facts` below is just `True`.

## Proof

Comments that start with `-->` or `/->` are Lean's own output: what is new in the first goal and its hypotheses before the next tactic, apart from very long entries. In them, … is a subterm that hasn't changed since that goal or hypothesis was last shown.

```lean
noncomputable section
abbrev X := Fin 26 → Space
abbrev M := molecule 26 13 nuclei
def R (k : Fin 3) : Space ≃ₗᵢ[ℝ] Space :=
  LinearIsometryEquiv.piLpCongrRight 2 fun j => if j=k then .neg ℝ else .refl ℝ ℝ
lemma Ra (k j) (y : Space) : R k y j = if j=k then -y j else y j := by
  by_cases h : j=k <;> simp [R,h]
lemma RR (k y) : R k (R k y)=y := by
  ext j; by_cases h : j=k <;> simp [Ra,h]
def T (k : Fin 3) : X ≃L[ℝ] X := .piCongrRight fun _ => (R k).toContinuousLinearEquiv
lemma Ta (k x i) : T k x i = R k (x i) := rfl
lemma TT (k x) : T k (T k x)=x := funext fun _ => RR _ _
lemma IT (k) (f : X → ℝ) : ∫ x, f (T k x) = ∫ x, f x :=
  (volume_preserving_pi fun _ : Fin 26 => (R k).measurePreserving).integral_comp
    (T k).toHomeomorph.measurableEmbedding f
lemma pot (k) (hk : k=1 ∨ k=2) (x) : M.potential (T k x)=M.potential x := by
  show coulomb _ _ + _ = coulomb _ _ + _
  --> ⊢ coulomb nuclei ((T k) x) + nuclearRepulsion nuclei = coulomb nuclei x + nuclearRepulsion nuclei
  rw [add_left_inj]
  --> ⊢ coulomb nuclei ((T k) x) = coulomb nuclei x
  refine Finset.sum_congr rfl fun i _ => ?_
  --> i : Fin 26;  x✝ : i ∈ Finset.univ
  --> ⊢ ∑ j < i, 1 / ‖(T k) x i - (T k) x j‖ - (List.map (fun n => n.1 / ‖(T k) x i - n.2‖) nuclei).sum = ∑ j < i, 1 / ‖x i - x j‖ - (List.map (fun n => n.1 / ‖x i - n.2‖) nuclei).sum
  simp only [Ta,← map_sub,LinearIsometryEquiv.norm_map,sub_right_inj]
  --> ⊢ (List.map (fun n => n.1 / ‖(R k) (x i) - n.2‖) nuclei).sum = …
  have h (a b c : ℝ) : ‖R k (x i) - !₂[a,b,c]‖ = ‖x i - !₂[a,if k=1 then -b else b,if k=2 then -c else c]‖ := by
    rw [← (R k).norm_map,map_sub,RR]
    --> ⊢ ‖x i - (R k) !₂[a, b, c]‖ = ‖x i - !₂[a, if k = 1 then -b else b, if k = 2 then -c else c]‖
    congr 2
    --> ⊢ (R k) !₂[a, b, c] = !₂[a, if k = 1 then -b else b, if k = 2 then -c else c]
    ext j
    --> j : Fin 3
    --> ⊢ ((R k) !₂[a, b, c]).ofLp j = !₂[a, if k = 1 then -b else b, if k = 2 then -c else c].ofLp j
    rcases hk with rfl|rfl <;> fin_cases j <;> simp [Ra]
  rcases hk with rfl|rfl <;> simp [nuclei,h] <;> ring
lemma kin (k m) (ψ : X → ℝ) (x) : kinetic m (ψ ∘ T k) x=kinetic m ψ (T k x) := by
  refine Finset.sum_congr rfl fun i _ => Finset.sum_congr rfl fun j _ => ?_
  --> i : Fin 26;  x✝¹ : i ∈ Finset.univ;  j : Fin 3;  x✝ : j ∈ Finset.univ
  --> ⊢ (fderiv ℝ (ψ ∘ ⇑(T k)) x) (Pi.single i (EuclideanSpace.single j 1)) ^ 2 / (2 * m i) = (fderiv ℝ ψ ((T k) x)) (Pi.single i (EuclideanSpace.single j 1)) ^ 2 / (2 * m i)
  have h : T k (Pi.single i (EuclideanSpace.single j 1)) = (if j=k then -1 else 1:ℝ) • (Pi.single i (EuclideanSpace.single j 1):X) := by
    ext a b
    --> a : Fin 26;  b : Fin 3  ⊢ ((T k) … a).ofLp b = (((if j = k then -1 else 1) • …) a).ofLp b
    by_cases h : a=i <;> by_cases g : b=j <;> simp only [Pi.smul_apply,PiLp.smul_apply] <;> simp [Ta,Ra,h,g]
  rw [(T k).comp_right_fderiv]
  --> ⊢ (fderiv ℝ ψ ((T k) x) ∘SL ↑(T k)) … ^ 2 / (2 * m i) = …
  simp only [ContinuousLinearMap.comp_apply,ContinuousLinearEquiv.coe_coe,h]
  --> ⊢ (fderiv ℝ ψ ((T k) x)) ((if j = k then -1 else 1) • Pi.single i (EuclideanSpace.single j 1)) ^ 2 / (2 * m i) = …
  split_ifs <;> simp
lemma en (k) (hk : k=1 ∨ k=2) (ψ : X → ℝ) : M.energy (ψ ∘ T k)=M.energy ψ := by
  refine Eq.trans ?_ (IT k _)
  --> ⊢ M.energy (ψ ∘ ⇑(T k)) = ∫ (x : X), kinetic M.mass ψ ((T k) x) + M.potential ((T k) x) * ψ ((T k) x) ^ 2
  simp only [Particles.energy,kin,pot k hk,Function.comp_apply]
lemma st (k) {ψ} (h : M.IsState ψ) : M.IsState (ψ ∘ T k) :=
  ⟨h.1.comp (T k).contDiff,h.2.1.comp_homeomorph (T k).toHomeomorph,
    fun i j a b x => h.2.2.1 i j a b (T k x),(IT k fun x => ψ x^2).trans h.2.2.2⟩
lemma quad (y) (h : y ∈ region) : 0≤y 1 ∧ 0≤y 2 := by
  have a := pow_le_pow_left₀ (norm_nonneg _) (h (1,!₂[0,-1.904,5.624]) (by simp [nuclei])) 2
  --> a : ‖y - !₂[0, 1.904, 5.624]‖ ^ 2 ≤ ‖y - (1, !₂[0, -1.904, 5.624]).2‖ ^ 2
  have b := pow_le_pow_left₀ (norm_nonneg _) (h (1,!₂[0,1.904,-5.624]) (by simp [nuclei])) 2
  --> b : ‖y - !₂[0, 1.904, 5.624]‖ ^ 2 ≤ ‖y - (1, !₂[0, 1.904, -5.624]).2‖ ^ 2
  simp [EuclideanSpace.norm_sq_eq,Fin.sum_univ_three] at a b
  --> a : (y.ofLp 1 - 1.904) ^ 2 ≤ (y.ofLp 1 + 1.904) ^ 2
  --> b : (y.ofLp 2 - 5.624) ^ 2 ≤ (y.ofLp 2 + 5.624) ^ 2
  constructor <;> nlinarith
lemma nz (k) : ∀ᵐ x : X, ∀ i, x i k ≠ 0 := by
  refine ae_all_iff.2 fun i => ?_
  --> i : Fin 26  ⊢ ∀ᵐ (a : X), (a i).ofLp k ≠ 0
  let l : X →ₗ[ℝ] ℝ := ⟨⟨fun x => x i k,fun _ _ => rfl⟩,fun _ _ => rfl⟩
  refine measure_eq_zero_iff_ae_notMem.1 (Measure.addHaar_submodule volume l.ker fun h => ?_)
  --> h : l.ker = ⊤  ⊢ False
  have : (fun _ => EuclideanSpace.single k 1) ∈ l.ker := h ▸ Submodule.mem_top
  --> this : (fun x => EuclideanSpace.single k 1) ∈ l.ker
  have g : (EuclideanSpace.single k 1 : Space) k = 0 := this
  simp at g
def F : X → ℝ := electronsIn region
lemma four : ∀ᵐ x, F x+F (T 1 x)+F (T 2 x)+F (T 1 (T 2 x)) ≤ 26 := by
  filter_upwards [nz 1,nz 2] with x a b
  --> x : X;  a : ∀ (i : Fin 26), (x i).ofLp 1 ≠ 0;  b : ∀ (i : Fin 26), (x i).ofLp 2 ≠ 0
  simp only [F,electronsIn,← Finset.sum_add_distrib,Ta]
  --> ⊢ ∑ x_1, (region.indicator (fun x => 1) (x x_1) + region.indicator (fun x => 1) ((R 1) (x x_1)) + region.indicator (fun x => 1) ((R 2) (x x_1)) + region.indicator (fun x => 1) ((R 1) ((R 2) (x x_1)))) ≤ 26
  refine (Finset.sum_le_card_nsmul _ _ 1 fun i _ => ?_).trans (by simp)
  --> i : Fin 26;  x✝ : i ∈ Finset.univ
  --> ⊢ region.indicator (fun x => 1) (x i) + region.indicator (fun x => 1) ((R 1) (x i)) + region.indicator (fun x => 1) ((R 2) (x i)) + region.indicator (fun x => 1) ((R 1) ((R 2) (x i))) ≤ 1
  have h (y) : region.indicator (fun _ => (1:ℝ)) y ≤ if 0≤y 1 ∧ 0≤y 2 then 1 else 0 := by
    by_cases h : y ∈ region
    --> h : y ∈ region
    · simp [h,quad y h]
    --> h : y ∉ region
    · rw [Set.indicator_of_notMem h]; /-> ⊢ 0 ≤ if 0 ≤ y.ofLp 1 ∧ 0 ≤ y.ofLp 2 then 1 else 0 -/ positivity
  --> h : ∀ (y : Space), region.indicator (fun x => 1) y ≤ if 0 ≤ y.ofLp 1 ∧ 0 ≤ y.ofLp 2 then 1 else 0
  refine (add_le_add (add_le_add (add_le_add (h _) (h _)) (h _)) (h _)).trans ?_
  --> ⊢ ((((if 0 ≤ (x i).ofLp 1 ∧ 0 ≤ (x i).ofLp 2 then 1 else 0) + if 0 ≤ ((R 1) (x i)).ofLp 1 ∧ 0 ≤ ((R 1) (x i)).ofLp 2 then 1 else 0) + if 0 ≤ ((R 2) (x i)).ofLp 1 ∧ 0 ≤ ((R 2) (x i)).ofLp 2 then 1 else 0) + if 0 ≤ ((R 1) ((R 2) (x i))).ofLp 1 ∧ 0 ≤ ((R 1) ((R 2) (x i))).ofLp 2 then 1 else 0) ≤ 1
  rcases (a i).lt_or_gt with a|a <;> rcases (b i).lt_or_gt with b|b <;>
    simp [Ra,a.le,b.le,a.not_ge,b.not_ge]
lemma mr : MeasurableSet region := by
  apply IsClosed.measurableSet
  --> ⊢ IsClosed region
  simp only [region,voronoi,Set.setOf_forall]
  --> ⊢ IsClosed (⋂ i ∈ nuclei, {x | ‖x - !₂[0, 1.904, 5.624]‖ ≤ ‖x - i.2‖})
  exact isClosed_iInter fun _ => isClosed_iInter fun _ => isClosed_le (by fun_prop) (by fun_prop)
lemma key (a E ψ) (h : M.IsState ψ) (e : M.energy ψ ≤ E)
    (H : ∀ ψ, M.IsState ψ → M.energy ψ ≤ E → a ≤ mean F ψ) : a ≤ 6.5 := by
  let P (f : X → ℝ) := ∀ ψ, M.IsState ψ → M.energy ψ ≤ E → a ≤ ∫ x, f x*ψ x^2
  have s (k) (hk : k=1 ∨ k=2) (f) (p : P f) : P fun x => f (T k x) := by
    intro φ u v
    --> φ : (Fin 26 → Space) → ℝ;  u : M.IsState φ;  v : M.energy φ ≤ E
    --> ⊢ a ≤ ∫ (x : X), (fun x => f ((T k) x)) x * φ x ^ 2
    have := p _ (st k u) ((en k hk φ).trans_le v)
    --> this : a ≤ ∫ (x : X), f x * (φ ∘ ⇑(T k)) x ^ 2
    rw [← IT k] at this
    --> this : a ≤ ∫ (x : X), f ((T k) x) * (φ ∘ ⇑(T k)) ((T k) x) ^ 2
    simpa only [Function.comp_apply,TT] using this
  have q : Integrable fun x => ψ x^2 := integrable_of_integral_eq_one h.2.2.2
  have I (g : X → X) (c : Continuous g) : Integrable fun x => F (g x)*ψ x^2 := by
    simp only [F,electronsIn,Finset.sum_mul]
    --> ⊢ Integrable (fun x => ∑ i, region.indicator (fun x => 1) (g x i) * ψ x ^ 2) volume
    refine integrable_finset_sum _ fun i _ => ?_
    --> i : Fin 26;  x✝ : i ∈ Finset.univ
    --> ⊢ Integrable (fun x => region.indicator (fun x => 1) (g x i) * ψ x ^ 2) volume
    refine (q.indicator (((continuous_apply i).comp c).measurable mr)).congr (.of_forall fun x => ?_)
    --> x : Fin 26 → Space  ⊢ ((fun p => p i) ∘ g ⁻¹' region).indicator (fun x => ψ x ^ 2) x = … x
    by_cases h : g x i ∈ region <;> simp [Set.indicator,h]
  have i := I (fun x => x) continuous_id
  --> i : Integrable (fun x => F x * ψ x ^ 2) volume
  have j := I _ (T 1).continuous
  --> j : Integrable (fun x => F ((T 1) x) * ψ x ^ 2) volume
  have k := I _ (T 2).continuous
  --> k : Integrable (fun x => F ((T 2) x) * ψ x ^ 2) volume
  have l := I (fun x => T 1 (T 2 x)) (by fun_prop)
  --> l : Integrable (fun x => F ((T 1) ((T 2) x)) * ψ x ^ 2) volume
  have z := integral_mono_ae (((i.add j).add k).add l) (q.const_mul 26) (four.mono fun x h => by
    --> x : X;  h : F x + F ((T 1) x) + F ((T 2) x) + F ((T 1) ((T 2) x)) ≤ 26
    --> ⊢ ((((fun x => F x * ψ x ^ 2) + fun x => F ((T 1) x) * ψ x ^ 2) + fun x => F ((T 2) x) * ψ x ^ 2) + fun x => F ((T 1) ((T 2) x)) * ψ x ^ 2) x ≤ (fun x => 26 * ψ x ^ 2) x
    simp only [Pi.add_apply,← add_mul]
    --> ⊢ (F x + F ((T 1) x) + F ((T 2) x) + F ((T 1) ((T 2) x))) * ψ x ^ 2 ≤ 26 * ψ x ^ 2
    exact mul_le_mul_of_nonneg_right h (sq_nonneg _))
  --> z : ∫ (x : X), ((((fun x => F x * ψ x ^ 2) + fun x => F ((T 1) x) * ψ x ^ 2) + fun x => F ((T 2) x) * ψ x ^ 2) + fun x => F ((T 1) ((T 2) x)) * ψ x ^ 2) x ≤ ∫ (x : X), 26 * ψ x ^ 2
  rw [integral_add' ((i.add j).add k) l,integral_add' (i.add j) k,integral_add' i j,integral_const_mul,h.2.2.2] at z
  --> z : (((∫ (a : X), F a * ψ a ^ 2) + ∫ (a : X), F ((T 1) a) * ψ a ^ 2) + ∫ (a : X), F ((T 2) a) * ψ a ^ 2) + ∫ (a : X), F ((T 1) ((T 2) a)) * ψ a ^ 2 ≤ 26 * 1
  have p := s 1 (.inl rfl) F H
  --> p : P fun x => F ((T 1) x)
  unfold mean at H
  --> H : ∀ (ψ : (Fin 26 → Space) → ℝ), M.IsState ψ → M.energy ψ ≤ E → a ≤ ∫ (x : Fin 26 → Space), F x * ψ x ^ 2
  linarith [H ψ h e,p ψ h e,s 2 (.inr rfl) F H ψ h e,s 2 (.inr rfl) _ p ψ h e]
lemma up : quantity ≤ 6.5 := by
  by_cases h : ∃ ψ, M.IsState ψ
  --> h : ∃ ψ, M.IsState ψ
  · refine Real.sSup_le ?_ (by norm_num)
    --> ⊢ ∀ x ∈ {a | ∃ ε > 0, ∀ (ψ : (Fin 26 → Space) → ℝ), (molecule 26 13 nuclei).IsState ψ → (molecule 26 13 nuclei).energy ψ ≤ (molecule 26 13 nuclei).groundEnergy + ε → a ≤ mean (electronsIn region) ψ}, x ≤ 6.5
    rintro a ⟨ε,p,H⟩
    --> a ε : ℝ;  p : ε > 0
    --> H : ∀ (ψ : (Fin 26 → Space) → ℝ), (molecule 26 13 nuclei).IsState ψ → (molecule 26 13 nuclei).energy ψ ≤ (molecule 26 13 nuclei).groundEnergy + ε → a ≤ mean (electronsIn region) ψ
    --> ⊢ a ≤ 6.5
    obtain ⟨_,⟨ψ,u,rfl⟩,v⟩ := Real.lt_sInf_add_pos (Set.Nonempty.image M.energy (s := {ψ | M.IsState ψ}) h) p
    --> ψ : (Fin 26 → Space) → ℝ;  u : ψ ∈ {ψ | M.IsState ψ}
    --> v : M.energy ψ < sInf (M.energy '' {ψ | M.IsState ψ}) + ε
    exact key a _ ψ u v.le H
  --> h : ¬∃ ψ, M.IsState ψ
  · have g : ∃ e : ℝ, 0<e := ⟨1,one_pos⟩
    have h : ∀ ψ, ¬(molecule 26 13 nuclei).IsState ψ := not_exists.1 h
    norm_num [quantity,Particles.groundValue,h,g]
lemma lo : 0 ≤ quantity :=
  Real.sSup_nonneg' ⟨0,⟨1,one_pos,fun _ _ _ => integral_nonneg fun _ => mul_nonneg
    (Finset.sum_nonneg fun _ _ => Set.indicator_nonneg (fun _ _ => zero_le_one) _) (sq_nonneg _)⟩,le_rfl⟩
theorem main : Facts → Claim (0) ∧ ¬Claim (6.500000000000000000000000000001) :=
  fun _ => ⟨lo,fun h => absurd (le_trans h up) (by norm_num)⟩
```
